# Ionisation energy of Be₂BH₃: bounds proved in Lean

## Problem

I want rigorous lower and upper bounds on the ionisation energy of the molecule Be₂BH₃ (SMILES [BeH][BH][BeH]), in hartree. That is the ground-state energy with 15 electrons minus that with 16, at the same positions of the nuclei. The Hamiltonian is the nonrelativistic Coulomb one, with fixed point nuclei, and each energy includes their repulsion. The Lean file below gives their positions in bohr. Each energy is the infimum over states of every spin.

## Result

The exact value is between 0 and 16.1131.

## The claim in Lean 4

```lean
import Mathlib

open MeasureTheory

abbrev Space := EuclideanSpace ℝ (Fin 3)

/-- `N` quantum particles: their masses, their potential energy, and a condition on their wave function. -/
structure Particles (N : ℕ) where
  mass : Fin N → ℝ
  potential : (Fin N → Space) → ℝ
  Allowed : ((Fin N → Space) → ℝ) → Prop

def Particles.IsState {N : ℕ} (S : Particles N) (ψ : (Fin N → Space) → ℝ) : Prop :=
  ContDiff ℝ (⊤ : ℕ∞) ψ ∧ HasCompactSupport ψ ∧ S.Allowed ψ ∧ ∫ x, ψ x ^ 2 = 1

noncomputable def kinetic {N : ℕ} (mass : Fin N → ℝ) (ψ : (Fin N → Space) → ℝ)
    (x : Fin N → Space) : ℝ :=
  ∑ i, ∑ k, fderiv ℝ ψ x (Pi.single i (EuclideanSpace.single k 1)) ^ 2 / (2 * mass i)

noncomputable def Particles.energy {N : ℕ} (S : Particles N) (ψ : (Fin N → Space) → ℝ) : ℝ :=
  ∫ x, (kinetic S.mass ψ x + S.potential x * ψ x ^ 2)

noncomputable def Particles.groundEnergy {N : ℕ} (S : Particles N) : ℝ :=
  sInf (S.energy '' {ψ | S.IsState ψ})

/-- The Pauli principle for electrons, of which the first `up` have spin up and the rest spin down. -/
def Pauli {N : ℕ} (up : ℕ) (ψ : (Fin N → Space) → ℝ) : Prop :=
  ∀ i j : Fin N, i ≠ j → (i.val < up ↔ j.val < up) → ∀ x, ψ (x ∘ Equiv.swap i j) = -ψ x

/-- The Coulomb energy of electrons at `x`, among nuclei given as (charge, position). -/
noncomputable def coulomb {N : ℕ} (nuclei : List (ℝ × Space)) (x : Fin N → Space) : ℝ :=
  ∑ i, ((∑ j ∈ Finset.Iio i, 1 / ‖x i - x j‖) - (nuclei.map fun n => n.1 / ‖x i - n.2‖).sum)

/-- The Coulomb repulsion of the nuclei, with each pair counted once. -/
noncomputable def nuclearRepulsion : List (ℝ × Space) → ℝ
  | [] => 0
  | n :: rest => (rest.map fun m => n.1 * m.1 / ‖n.2 - m.2‖).sum + nuclearRepulsion rest

/-- `N` electrons, `up` of them with spin up, among fixed nuclei. -/
noncomputable def molecule (N up : ℕ) (nuclei : List (ℝ × Space)) : Particles N where
  mass _ := 1
  potential x := coulomb nuclei x + nuclearRepulsion nuclei
  Allowed := Pauli up

/-- The same particles, with a further condition on their wave function. -/
def Particles.restrict {N : ℕ} (S : Particles N) (P : ((Fin N → Space) → ℝ) → Prop) : Particles N :=
  { S with Allowed := fun ψ => S.Allowed ψ ∧ P ψ }

/-- The same particles, with `V` added to their potential energy. -/
def Particles.perturb {N : ℕ} (S : Particles N) (V : (Fin N → Space) → ℝ) : Particles N :=
  { S with potential := fun x => S.potential x + V x }

/-- The energy levels, by the min-max principle. They are counted from 0, with multiplicity. -/
noncomputable def Particles.level {N : ℕ} (S : Particles N) (k : ℕ) : ℝ :=
  sInf {E | ∃ ψ : Fin (k + 1) → (Fin N → Space) → ℝ, ∀ c : Fin (k + 1) → ℝ, ∑ a, c a ^ 2 = 1 →
    S.IsState (∑ a, c a • ψ a) ∧ S.energy (∑ a, c a • ψ a) ≤ E}

noncomputable def mean {N : ℕ} (f ψ : (Fin N → Space) → ℝ) : ℝ :=
  ∫ x, f x * ψ x ^ 2

/-- The value of `A` in the ground state, or its least value if there are several: the lower limit of
`A ψ` as the energy of `ψ` tends to the lowest. -/
noncomputable def Particles.groundValue {N : ℕ} (S : Particles N) (A : ((Fin N → Space) → ℝ) → ℝ) : ℝ :=
  sSup {a | ∃ ε > 0, ∀ ψ, S.IsState ψ → S.energy ψ ≤ S.groundEnergy + ε → a ≤ A ψ}

noncomputable def nuclei : List (ℝ × Space) :=
  [(4, !₂[0, 3.169, 0.577]), (5, !₂[0, 0, -0.973]), (4, !₂[0, -3.169, 0.577]),
   (1, !₂[0, 5.398, 1.756]), (1, !₂[0, 0, -3.266]), (1, !₂[0, -5.398, 1.756])]

noncomputable def quantity : ℝ :=
  (molecule 15 8 nuclei).groundEnergy
    - (molecule 16 8 nuclei).groundEnergy

def Claim (bound : ℝ) : Prop :=
  bound ≤ quantity
```

No numerical facts are assumed, so `Facts` below is just `True`.

## Proof

Comments that start with `-->` or `/->` are Lean's own output: what is new in the first goal and its hypotheses before the next tactic, apart from very long entries. In them, … is a subterm that hasn't changed since that goal or hypothesis was last shown.

```lean
-- Left out here: 810 repetitive declarations (Config, unit, unitOf, …, trial_internal).
section
open QM MeasureTheory
noncomputable section
def p0 : Space := !₂[0,3.169,0.577]
def p1 : Space := !₂[0,0,-0.973]
def p2 : Space := !₂[0,-3.169,0.577]
def p3 : Space := !₂[0,5.398,1.756]
def p4 : Space := !₂[0,0,-3.266]
def p5 : Space := !₂[0,-5.398,1.756]
def att (x:Space):ℝ := (4/‖x-p0‖+5/‖x-p1‖+4/‖x-p2‖+1/‖x-p3‖+1/‖x-p4‖+1/‖x-p5‖)
@[fun_prop] lemma watt : Weight att := by unfold att; fun_prop
def ww (R r:ℝ):ℝ := if r<R then 1 else 0
def cc (Z R r:ℝ):ℝ := 4*Z*r/R^2+Z^2*(1-r^2/R^2)^2
def vv (Z R r:ℝ):ℝ := ww R r*(2*Z/r-cc Z R r)
@[fun_prop] lemma sw (R:ℝ) (f:Space→ℝ) (hf:Measurable f): Slow fun x:Space => ww R (f x) := by
  refine ⟨Measurable.ite (measurableSet_lt (by fun_prop) (by fun_prop)) (by fun_prop) (by fun_prop),?_⟩
  refine ⟨1,1,fun x => ?_⟩
  unfold ww; split_ifs <;> simp <;> positivity
lemma wv (Z R:ℝ) (p:Space): Weight fun x:Space => vv Z R ‖x-p‖ := by
  unfold vv cc; /-> ⊢ Weight fun x => ww R ‖x - p‖ * (2 * Z / ‖x - p‖ - (4 * Z * ‖x - p‖ / R ^ 2 + Z ^ 2 * (1 - ‖x - p‖ ^ 2 / R ^ 2) ^ 2)) -/ fun_prop
lemma bal (Z R:ℝ) (hR:0<R) (p:Space) {u} (hu:Test u): ∫ x, vv Z R ‖x-p‖*u x^2 ≤ ∫ x, ww R ‖x-p‖*gradSq u x := by
  refine barta_radial (g:=fun r=>ww R r*(Z*(1-r^2/R^2))) (g':=fun r=>ww R r*(Z*(-(2*r/R^2)))) hu p (Set.countable_singleton R) ?_ ?_ (by simp only [mul_div_assoc (ww _ _)]; fun_prop) (by fun_prop) (by fun_prop) (wv Z R p) ?_
  --> ⊢ ContinuousOn (fun r => ww R r * (Z * (1 - r ^ 2 / R ^ 2))) (Set.Ioi 0)
  · have : Continuous fun r:ℝ=>Z*(1-(min r R)^2/R^2) := by fun_prop
    refine (this.congr fun r=>?_).continuousOn
    --> r : ℝ  ⊢ Z * (1 - min r R ^ 2 / R ^ 2) = ww R r * (Z * (1 - r ^ 2 / R ^ 2))
    unfold ww; split_ifs with h
    --> h : r < R  ⊢ Z * (1 - min r R ^ 2 / R ^ 2) = 1 * (Z * (1 - r ^ 2 / R ^ 2))
    · simp [h.le]
    --> h : ¬r < R  ⊢ Z * (1 - min r R ^ 2 / R ^ 2) = 0 * (Z * (1 - r ^ 2 / R ^ 2))
    · simp [not_lt.1 h,hR.ne']
  --> ⊢ ∀ r > 0, r ∉ {R} → HasDerivAt (fun r => ww R r * (Z * (1 - r ^ 2 / R ^ 2))) (ww R r * (Z * -(2 * r / R ^ 2))) r
  · intro r _ h
    --> r : ℝ;  a✝ : r > 0;  h : r ∉ {R}
    rcases lt_or_gt_of_ne (show r≠R from h) with h|h
    --> h : r < R
    · refine (((((hasDerivAt_pow 2 r).div_const (R^2)).const_sub 1).const_mul Z).congr_deriv (by simp [ww,h])).congr_of_eventuallyEq ?_
      --> ⊢ (fun r => ww R r * (Z * (1 - r ^ 2 / R ^ 2))) =ᶠ[nhds r] fun y => Z * (1 - y ^ 2 / R ^ 2)
      filter_upwards [gt_mem_nhds h] with y hy; /-> y : ℝ;  hy : y < R  ⊢ ww R y * (Z * (1 - y ^ 2 / R ^ 2)) = Z * (1 - y ^ 2 / R ^ 2) -/ simp [ww,hy]
    --> h : R < r
    · refine ((hasDerivAt_const r (0:ℝ)).congr_deriv (by simp [ww,h.not_gt])).congr_of_eventuallyEq ?_
      --> ⊢ (fun r => ww R r * (Z * (1 - r ^ 2 / R ^ 2))) =ᶠ[nhds r] fun x => 0
      filter_upwards [lt_mem_nhds h] with y hy; /-> y : ℝ;  hy : R < y  ⊢ ww R y * (Z * (1 - y ^ 2 / R ^ 2)) = 0 -/ simp [ww,hy.not_gt]
  --> ⊢ ∀ (x : Space), ∀ r > 0, ‖x - p‖ = r → 0 ≤ ww R ‖x - p‖ ∧ (ww R ‖x - p‖ = 0 → ww R r * (Z * (1 - r ^ 2 / R ^ 2)) = 0) ∧ vv Z R ‖x - p‖ ≤ ww R r * (Z * -(2 * r / R ^ 2)) + 2 * (ww R r * (Z * (1 - r ^ 2 / R ^ 2))) / r - (ww R r * (Z * (1 - r ^ 2 / R ^ 2))) ^ 2 / ww R ‖x - p‖
  · intro x r hr e
    --> x : Space;  r : ℝ;  hr : r > 0;  e : ‖x - p‖ = r
    simp only [e,vv,ww,cc]; split_ifs
    --> h✝ : r < R
    --> ⊢ 0 ≤ 1 ∧ (1 = 0 → 1 * (Z * (1 - r ^ 2 / R ^ 2)) = 0) ∧ 1 * (2 * Z / r - (4 * Z * r / R ^ 2 + Z ^ 2 * (1 - r ^ 2 / R ^ 2) ^ 2)) ≤ 1 * (Z * -(2 * r / R ^ 2)) + 2 * (1 * (Z * (1 - r ^ 2 / R ^ 2))) / r - (1 * (Z * (1 - r ^ 2 / R ^ 2))) ^ 2 / 1
    · refine ⟨by simp,by simp,le_of_eq ?_⟩; field_simp; /-> ⊢ Z * (2 * R ^ 4 - r * (r * 4 * R ^ 2 + Z * (R ^ 2 - r ^ 2) ^ 2)) = Z * (2 * R ^ 2 * (-r ^ 2 + (R ^ 2 - r ^ 2)) - Z * r * (R ^ 2 - r ^ 2) ^ 2) -/ ring
    --> h✝ : ¬r < R
    --> ⊢ 0 ≤ 0 ∧ (0 = 0 → 0 * (Z * (1 - r ^ 2 / R ^ 2)) = 0) ∧ 0 * (2 * Z / r - (4 * Z * r / R ^ 2 + Z ^ 2 * (1 - r ^ 2 / R ^ 2) ^ 2)) ≤ 0 * (Z * -(2 * r / R ^ 2)) + 2 * (0 * (Z * (1 - r ^ 2 / R ^ 2))) / r - (0 * (Z * (1 - r ^ 2 / R ^ 2))) ^ 2 / 0
    · simp
lemma tri (x p q:Space) (d:ℝ) (h:d^2≤∑ k,(p k-q k)^2): d≤‖x-p‖+‖x-q‖ := by
  refine le_trans ?_ (by simpa only [dist_eq_norm] using dist_triangle_left p q x)
  rw [EuclideanSpace.norm_eq]; apply Real.le_sqrt_of_sq_le; simpa using h
lemma iv {d r s R:ℝ} (h:d≤r+s) (a:r<R) (b:R<d) (c:0<d): s⁻¹≤1/d+r/d^2+r^2/(d^2*(d-R)) := by
  have : 0<d-r := by linarith
  have : 0<d-R := by linarith
  calc s⁻¹≤(d-r)⁻¹ := by gcongr; /-> ⊢ d - r ≤ s -/ linarith
    _ = 1/d+r/d^2+r^2/(d^2*(d-r)) := by field_simp; /-> ⊢ d ^ 2 = (d - r) * (d + r) + r ^ 2 -/ ring
    _ ≤ _ := by gcongr
set_option maxHeartbeats 2000000
lemma pw (x:Space): (ww 1.6 ‖x-p0‖+ww 1.8 ‖x-p1‖+ww 1.6 ‖x-p2‖+ww 0.45 ‖x-p3‖+ww 0.45 ‖x-p4‖+ww 0.45 ‖x-p5‖)≤1 ∧ 2*att x≤(vv 4 1.6 ‖x-p0‖+vv 5 1.8 ‖x-p1‖+vv 4 1.6 ‖x-p2‖+vv 1 0.45 ‖x-p3‖+vv 1 0.45 ‖x-p4‖+vv 1 0.45 ‖x-p5‖)+32.226 := by
  unfold att vv
  by_cases h0:‖x-p0‖<1.6
  · have z := norm_nonneg (x-p0)
    have t := tri x p0 p1 3.527 (by simp [p0,p1,Fin.sum_univ_three]; norm_num)
    have n1: ¬‖x-p1‖<1.8 := by linarith only [t,h0]
    have i1 := inv_anti₀ (by norm_num) (show 1.927≤‖x-p1‖ by linarith only [t,h0])
    have t := tri x p0 p2 6.338 (by simp [p0,p2,Fin.sum_univ_three]; norm_num)
    have n2: ¬‖x-p2‖<1.6 := by linarith only [t,h0]
    have i2 := inv_anti₀ (by norm_num) (show 4.738≤‖x-p2‖ by linarith only [t,h0])
    have t := tri x p0 p3 2.521 (by simp [p0,p3,Fin.sum_univ_three]; norm_num)
    have n3: ¬‖x-p3‖<0.45 := by linarith only [t,h0]
    have i3 := inv_anti₀ (by norm_num) (show 0.921≤‖x-p3‖ by linarith only [t,h0])
    have t := tri x p0 p4 4.981 (by simp [p0,p4,Fin.sum_univ_three]; norm_num)
    have n4: ¬‖x-p4‖<0.45 := by linarith only [t,h0]
    have i4 := inv_anti₀ (by norm_num) (show 3.381≤‖x-p4‖ by linarith only [t,h0])
    have t := tri x p0 p5 8.647 (by simp [p0,p5,Fin.sum_univ_three]; norm_num)
    have n5: ¬‖x-p5‖<0.45 := by linarith only [t,h0]
    have i5 := inv_anti₀ (by norm_num) (show 7.047≤‖x-p5‖ by linarith only [t,h0])
    simp only [ww,cc,h0,n1,n2,n3,n4,n5,if_true,if_false]
    refine ⟨by norm_num,?_⟩
    generalize ‖x-p0‖=r at *
    have k := sub_nonneg.2 h0.le
    have q := sq_nonneg (r-0.26)
    simp only [div_eq_mul_inv] at *
    linarith only [i1,i2,i3,i4,i5,z,k,q,mul_nonneg q k,mul_nonneg (mul_nonneg q k) z,mul_nonneg z k]
  by_cases h1:‖x-p1‖<1.8
  · have z := norm_nonneg (x-p1)
    have t := tri x p1 p0 3.527 (by simp [p1,p0,Fin.sum_univ_three]; norm_num)
    have n0: ¬‖x-p0‖<1.6 := by linarith only [t,h1]
    have i0 := iv t h1 (by norm_num) (by norm_num)
    have t := tri x p1 p2 3.527 (by simp [p1,p2,Fin.sum_univ_three]; norm_num)
    have n2: ¬‖x-p2‖<1.6 := by linarith only [t,h1]
    have i2 := iv t h1 (by norm_num) (by norm_num)
    have t := tri x p1 p3 6.048 (by simp [p1,p3,Fin.sum_univ_three]; norm_num)
    have n3: ¬‖x-p3‖<0.45 := by linarith only [t,h1]
    have i3 := iv t h1 (by norm_num) (by norm_num)
    have t := tri x p1 p4 2.293 (by simp [p1,p4,Fin.sum_univ_three]; norm_num)
    have n4: ¬‖x-p4‖<0.45 := by linarith only [t,h1]
    have i4 := iv t h1 (by norm_num) (by norm_num)
    have t := tri x p1 p5 6.048 (by simp [p1,p5,Fin.sum_univ_three]; norm_num)
    have n5: ¬‖x-p5‖<0.45 := by linarith only [t,h1]
    have i5 := iv t h1 (by norm_num) (by norm_num)
    simp only [ww,cc,h1,n0,n2,n3,n4,n5,if_true,if_false]
    refine ⟨by norm_num,?_⟩
    generalize ‖x-p1‖=r at *
    have k := sub_nonneg.2 h1.le
    have q := sq_nonneg (r-0.295)
    simp only [div_eq_mul_inv] at *
    linarith only [i0,i2,i3,i4,i5,z,k,q,mul_nonneg q k,mul_nonneg (mul_nonneg q k) z,mul_nonneg z k]
  by_cases h2:‖x-p2‖<1.6
  · have z := norm_nonneg (x-p2)
    have t := tri x p2 p0 6.338 (by simp [p2,p0,Fin.sum_univ_three]; norm_num)
    have n0: ¬‖x-p0‖<1.6 := by linarith only [t,h2]
    have i0 := inv_anti₀ (by norm_num) (show 4.738≤‖x-p0‖ by linarith only [t,h2])
    have t := tri x p2 p1 3.527 (by simp [p2,p1,Fin.sum_univ_three]; norm_num)
    have n1: ¬‖x-p1‖<1.8 := by linarith only [t,h2]
    have i1 := inv_anti₀ (by norm_num) (show 1.927≤‖x-p1‖ by linarith only [t,h2])
    have t := tri x p2 p3 8.647 (by simp [p2,p3,Fin.sum_univ_three]; norm_num)
    have n3: ¬‖x-p3‖<0.45 := by linarith only [t,h2]
    have i3 := inv_anti₀ (by norm_num) (show 7.047≤‖x-p3‖ by linarith only [t,h2])
    have t := tri x p2 p4 4.981 (by simp [p2,p4,Fin.sum_univ_three]; norm_num)
    have n4: ¬‖x-p4‖<0.45 := by linarith only [t,h2]
    have i4 := inv_anti₀ (by norm_num) (show 3.381≤‖x-p4‖ by linarith only [t,h2])
    have t := tri x p2 p5 2.521 (by simp [p2,p5,Fin.sum_univ_three]; norm_num)
    have n5: ¬‖x-p5‖<0.45 := by linarith only [t,h2]
    have i5 := inv_anti₀ (by norm_num) (show 0.921≤‖x-p5‖ by linarith only [t,h2])
    simp only [ww,cc,h2,n0,n1,n3,n4,n5,if_true,if_false]
    refine ⟨by norm_num,?_⟩
    generalize ‖x-p2‖=r at *
    have k := sub_nonneg.2 h2.le
    have q := sq_nonneg (r-0.26)
    simp only [div_eq_mul_inv] at *
    linarith only [i0,i1,i3,i4,i5,z,k,q,mul_nonneg q k,mul_nonneg (mul_nonneg q k) z,mul_nonneg z k]
  by_cases h3:‖x-p3‖<0.45
  · have z := norm_nonneg (x-p3)
    have t := tri x p3 p0 2.521 (by simp [p3,p0,Fin.sum_univ_three]; norm_num)
    … (68 more lines like those above)
    linarith only [i0,i1,i2,i3,i4,z,k,q,mul_nonneg q k,mul_nonneg (mul_nonneg q k) z,mul_nonneg z k]
  simp only [ww,h0,h1,h2,h3,h4,h5,if_false,div_eq_mul_inv]
  refine ⟨by norm_num,?_⟩
  linarith [inv_anti₀ (by norm_num) (not_lt.1 h0),inv_anti₀ (by norm_num) (not_lt.1 h1),inv_anti₀ (by norm_num) (not_lt.1 h2),inv_anti₀ (by norm_num) (not_lt.1 h3),inv_anti₀ (by norm_num) (not_lt.1 h4),inv_anti₀ (by norm_num) (not_lt.1 h5)]
lemma oneb {u} (hu:Test u): 2*(∫ x,att x*u x^2)≤(∫ x,1*gradSq u x)+32.226*∫ x,u x^2 := by
  have a : ∫ x,(ww 1.6 ‖x-p0‖+ww 1.8 ‖x-p1‖+ww 1.6 ‖x-p2‖+ww 0.45 ‖x-p3‖+ww 0.45 ‖x-p4‖+ww 0.45 ‖x-p5‖)*gradSq u x ≤ ∫ x,1*gradSq u x := integral_mono (by fun_prop) (by fun_prop) fun x=>mul_le_mul_of_nonneg_right (pw x).1 (by unfold gradSq; /-> x : Space  ⊢ 0 ≤ ∑ k, pd (unit k) u x ^ 2 -/ positivity)
  have b : ∫ x,2*att x*u x^2 ≤ ∫ x,((vv 4 1.6 ‖x-p0‖+vv 5 1.8 ‖x-p1‖+vv 4 1.6 ‖x-p2‖+vv 1 0.45 ‖x-p3‖+vv 1 0.45 ‖x-p4‖+vv 1 0.45 ‖x-p5‖)+32.226)*u x^2 := integral_mono (by fun_prop) (by unfold vv cc; fun_prop) fun x=>mul_le_mul_of_nonneg_right (pw x).2 (sq_nonneg _)
  simp only [add_mul,mul_assoc] at a b
  --> a : ∫ (x : Space), ww 1.6 ‖x - p0‖ * gradSq u x + ww 1.8 ‖x - p1‖ * gradSq u x + ww 1.6 ‖x - p2‖ * gradSq u x + ww 0.45 ‖x - p3‖ * gradSq u x + ww 0.45 ‖x - p4‖ * gradSq u x + ww 0.45 ‖x - p5‖ * gradSq u x ≤ ∫ (x : Space), 1 * gradSq u x
  --> b : ∫ (x : Space), 2 * (att x * u x ^ 2) ≤ ∫ (x : Space), vv 4 1.6 ‖x - p0‖ * u x ^ 2 + vv 5 1.8 ‖x - p1‖ * u x ^ 2 + vv 4 1.6 ‖x - p2‖ * u x ^ 2 + vv 1 0.45 ‖x - p3‖ * u x ^ 2 + vv 1 0.45 ‖x - p4‖ * u x ^ 2 + vv 1 0.45 ‖x - p5‖ * u x ^ 2 + 32.226 * u x ^ 2
  simp (disch:=first | fun_prop | (unfold vv cc; fun_prop)) only [integral_add] at a b
  --> a : (((((∫ (a : Space), ww 1.6 ‖a - p0‖ * gradSq u a) + ∫ (a : Space), ww 1.8 ‖a - p1‖ * gradSq u a) + ∫ (a : Space), ww 1.6 ‖a - p2‖ * gradSq u a) + ∫ (a : Space), ww 0.45 ‖a - p3‖ * gradSq u a) + ∫ (a : Space), ww 0.45 ‖a - p4‖ * gradSq u a) + ∫ (a : Space), ww 0.45 ‖a - p5‖ * gradSq u a ≤ ∫ (x : Space), 1 * gradSq u x
  --> b : … ≤ ((((((∫ (a : Space), vv 4 1.6 ‖a - p0‖ * u a ^ 2) + ∫ (a : Space), vv 5 1.8 ‖a - p1‖ * u a ^ 2) + ∫ (a : Space), vv 4 1.6 ‖a - p2‖ * u a ^ 2) + ∫ (a : Space), vv 1 0.45 ‖a - p3‖ * u a ^ 2) + ∫ (a : Space), vv 1 0.45 ‖a - p4‖ * u a ^ 2) + ∫ (a : Space), vv 1 0.45 ‖a - p5‖ * u a ^ 2) + ∫ (a : Space), 32.226 * u a ^ 2
  simp only [integral_const_mul] at b
  --> b : 2 * ∫ (a : Space), att a * u a ^ 2 ≤ … + 32.226 * ∫ (a : Space), u a ^ 2
  linarith [bal 4 1.6 (by norm_num) p0 hu,bal 5 1.8 (by norm_num) p1 hu,bal 4 1.6 (by norm_num) p2 hu,bal 1 0.45 (by norm_num) p3 hu,bal 1 0.45 (by norm_num) p4 hu,bal 1 0.45 (by norm_num) p5 hu]
end
end

-- Module Two
section
open QM MeasureTheory
noncomputable section
abbrev MM (n) := molecule n 8 nuclei
@[fun_prop] lemma wm (n): Weight (MM n).potential := (regular_molecule _ _ _).weight
def sg (j:Fin 16):ℤ := if j.val<8 then 0 else if j=15 then 1 else -1
def rr (j a:Fin 16) := if a=15 then j else a
open Equiv in
lemma comb : ∀ a b j:Fin 16, a≠b → (a.val<8 ↔ b.val<8) →
  (sg j=0 ∧ sg (swap a b j)=0) ∨
  (sg (swap a b j)= -sg j ∧ ∀ k,swap a b (swap j 15 k)=swap (swap a b j) 15 k) ∨
  (sg (swap a b j)=sg j ∧ rr j a≠15 ∧ rr j b≠15 ∧ rr j a≠rr j b ∧ ((rr j a).val<8 ↔ (rr j b).val<8) ∧ ∀ k,swap a b (swap j 15 k)=swap (swap a b j) 15 (swap (rr j a) (rr j b) k)) := by
  set_option synthInstance.maxSize 2000 in decide +kernel
lemma pz {F:Config 16→ℝ} {x} (h:x∉tsupport F) (v): pd v F x=0 := by
  simp [pd,fderiv_of_notMem_tsupport ℝ h]
lemma glue {F:Config 16→ℝ} (t:Test F) (R e:ℝ)
  (s:∀ x∈tsupport F, R+1≤‖x 15‖ ∧ ∀ j,j≠15 → ‖x j‖≤R)
  (p:∀ a b:Fin 16,a≠15 → b≠15 → a≠b → (a.val<8 ↔ b.val<8) → ∀ x,F (x∘Equiv.swap a b)= -F x)
  (n:0<∫ x,F x^2) (h:(MM 16).energy F≤e*∫ x,F x^2): (MM 16).groundEnergy≤e := by
  let G (j:Fin 16) (x:Config 16) := F (x∘Equiv.swap j 15)
  have tg (j): Test (G j) := by
    let H : Config 16 ≃ₜ Config 16 := ⟨⟨fun x i=>x (Equiv.swap j 15 i),fun x i=>x (Equiv.swap j 15 i),fun x=>by simp,fun x=>by simp⟩,continuous_pi fun _=>continuous_apply _,continuous_pi fun _=>continuous_apply _⟩
    exact ⟨t.smooth.comp (contDiff_pi.2 fun i=>contDiff_apply ℝ Space _),t.compact.comp_homeomorph H⟩
  have dj (i j:Fin 16) (h:i≠j) (x:Config 16): x∘Equiv.swap i 15∉tsupport F ∨ x∘Equiv.swap j 15∉tsupport F := by
    by_contra! c
    --> c : x ∘ ⇑(Equiv.swap i 15) ∈ tsupport F ∧ x ∘ ⇑(Equiv.swap j 15) ∈ tsupport F  ⊢ False
    have a := (s _ c.1).1
    --> a : R + 1 ≤ ‖(x ∘ ⇑(Equiv.swap i 15)) 15‖
    have b := (s _ c.2).2 (Equiv.swap j 15 i) (by simpa [Equiv.swap_apply_eq_iff] using h)
    --> b : ‖(x ∘ ⇑(Equiv.swap j 15)) ((Equiv.swap j 15) i)‖ ≤ R
    simp at a b; /-> a : R + 1 ≤ ‖x i‖;  b : ‖x i‖ ≤ R -/ linarith
  have d (j i k x): pd (unitOf i k) (G j) x=pd (unitOf (Equiv.swap j 15 i) k) F (x∘Equiv.swap j 15) := by
    rw [←pd_relabel,Equiv.swap_apply_self]
  have A (i j): ∫ x,G i x*G j x = if i=j then ∫ x,F x^2 else 0 := by
    split_ifs with h
    --> h : i = j  ⊢ ∫ (x : Config 16), G i x * G j x = ∫ (x : Config 16), F x ^ 2
    · subst h; simp only [←sq]; /-> h : (MM 16).energy F ≤ e * ∫ (x : Config 16), F x ^ 2  ⊢ ∫ (x : Config 16), G i x ^ 2 = ∫ (x : Config 16), F x ^ 2 -/ exact integral_relabel _ (fun x=>F x^2)
    --> h : ¬i = j  ⊢ ∫ (x : Config 16), G i x * G j x = 0
    · refine integral_eq_zero_of_ae (.of_forall fun x=>?_)
      --> x : Config 16  ⊢ (fun x => G i x * G j x) x = 0 x
      rcases dj i j h x with c|c <;> simp [G,image_eq_zero_of_notMem_tsupport c]
  have B (i j): form (MM 16) (G i) (G j) = if i=j then (MM 16).energy F else 0 := by
    rw [←form_self]; unfold form; simp only [d]
    --> ⊢ ∫ (x : Config 16), ∑ x_1, ∑ x_2, pd (unitOf ((Equiv.swap i 15) x_1) x_2) F (x ∘ ⇑(Equiv.swap i 15)) * pd (unitOf ((Equiv.swap j 15) x_1) x_2) F (x ∘ ⇑(Equiv.swap j 15)) / (2 * (MM 16).mass x_1) + (MM 16).potential x * (G i x * G j x) = if i = j then ∫ (x : Config 16), ∑ i, ∑ k, pd (unitOf i k) F x * pd (unitOf i k) F x / (2 * (MM 16).mass i) + (MM 16).potential x * (F x * F x) else 0
    split_ifs with h
    --> h : i = j
    --> ⊢ ∫ (x : Config 16), ∑ x_1, ∑ x_2, pd (unitOf ((Equiv.swap i 15) x_1) x_2) F (x ∘ ⇑(Equiv.swap i 15)) * pd (unitOf ((Equiv.swap j 15) x_1) x_2) F (x ∘ ⇑(Equiv.swap j 15)) / (2 * (MM 16).mass x_1) + (MM 16).potential x * (G i x * G j x) = ∫ (x : Config 16), ∑ i, ∑ k, pd (unitOf i k) F x * pd (unitOf i k) F x / (2 * (MM 16).mass i) + (MM 16).potential x * (F x * F x)
    · subst h; symm; rw [←integral_relabel (Equiv.swap i 15)]
      --> h : (MM 16).energy F ≤ e * ∫ (x : Config 16), F x ^ 2  ⊢ (long)
      refine integral_congr_ae (.of_forall fun x=>?_)
      --> x : Config 16
      --> ⊢ (fun x => ∑ i_1, ∑ k, pd (unitOf i_1 k) F (x ∘ ⇑(Equiv.swap i 15)) * pd (unitOf i_1 k) F (x ∘ ⇑(Equiv.swap i 15)) / (2 * (MM 16).mass i_1) + (MM 16).potential (x ∘ ⇑(Equiv.swap i 15)) * (F (x ∘ ⇑(Equiv.swap i 15)) * F (x ∘ ⇑(Equiv.swap i 15)))) x = (fun x => ∑ x_1, ∑ x_2, … * pd (unitOf ((Equiv.swap i 15) x_1) x_2) F (x ∘ ⇑(Equiv.swap i 15)) / (2 * (MM 16).mass x_1) + (MM 16).potential x * (G i x * G i x)) x
      refine congrArg₂ (·+·) ?_ ?_
      --> ⊢ ∑ i_1, ∑ k, pd (unitOf i_1 k) F (x ∘ ⇑(Equiv.swap i 15)) * pd (unitOf i_1 k) F (x ∘ ⇑(Equiv.swap i 15)) / (2 * (MM 16).mass i_1) = ∑ x_1, ∑ x_2, pd (unitOf ((Equiv.swap i 15) x_1) x_2) F (x ∘ ⇑(Equiv.swap i 15)) * pd (unitOf ((Equiv.swap i 15) x_1) x_2) F (x ∘ ⇑(Equiv.swap i 15)) / (2 * (MM 16).mass x_1)
      · rw [←Equiv.sum_comp (Equiv.swap i 15)]; /-> ⊢ ∑ i_1, ∑ k, pd (unitOf ((Equiv.swap i 15) i_1) k) F (x ∘ ⇑(Equiv.swap i 15)) * pd (unitOf ((Equiv.swap i 15) i_1) k) F (x ∘ ⇑(Equiv.swap i 15)) / (2 * (MM 16).mass ((Equiv.swap i 15) i_1)) = … -/ rfl
      --> ⊢ (MM 16).potential (x ∘ ⇑(Equiv.swap i 15)) * (F (x ∘ ⇑(Equiv.swap i 15)) * F (x ∘ ⇑(Equiv.swap i 15))) = (MM 16).potential x * (G i x * G i x)
      · rw [molecule_potential_comp]
    --> h : ¬i = j
    --> ⊢ ∫ (x : Config 16), ∑ x_1, ∑ x_2, pd (unitOf ((Equiv.swap i 15) x_1) x_2) F (x ∘ ⇑(Equiv.swap i 15)) * pd (unitOf ((Equiv.swap j 15) x_1) x_2) F (x ∘ ⇑(Equiv.swap j 15)) / (2 * (MM 16).mass x_1) + (MM 16).potential x * (G i x * G j x) = 0
    · refine integral_eq_zero_of_ae (.of_forall fun x=>?_)
      --> x : Config 16  ⊢ (fun x => …) x = 0 x
      rcases dj i j h x with c|c <;> simp [G,image_eq_zero_of_notMem_tsupport c,pz c]
  have C (z:ℝ): ∑ j,(sg j:ℝ)*z*sg j=8*z := by
    have : ∑ j,(sg j:ℝ)*sg j=8 := by exact_mod_cast (by decide : ∑ j,sg j*sg j=8)
    simp only [mul_right_comm _ z,←Finset.sum_mul,this]
  have N : ∫ x,(∑ j,(sg j:ℝ)*G j x)^2=8*∫ x,F x^2 := by
    conv_lhs => simp only [sq]
    --> ⊢ ∫ (x : Config 16), (∑ j, ↑(sg j) * G j x) * ∑ j, ↑(sg j) * G j x = 8 * ∫ (x : Config 16), F x ^ 2
    rw [integral_sum_mul_sum _ _ _ _ fun i _ j _=>(tg j).integrable_mul (tg i).smooth.continuous]
    --> ⊢ ∑ i, ∑ j, (↑(sg i) * ∫ (x : Config 16), G i x * G j x) * ↑(sg j) = 8 * ∫ (x : Config 16), F x ^ 2
    simp [A,C]
  refine (regular_molecule _ _ _).groundEnergy_le (φ:=fun x=>∑ j,(sg j:ℝ)*G j x) (Test.admits (by clear_value G; fun_prop) ?_) (by rw [N]; linarith) ?_
  --> ⊢ (molecule 16 8 nuclei).Allowed fun x => ∑ j, ↑(sg j) * G j x
  · intro a b u v x
    --> a b : Fin 16;  u : a ≠ b;  v : ↑a < 8 ↔ ↑b < 8;  x : Fin 16 → Space
    --> ⊢ (fun x => ∑ j, ↑(sg j) * G j x) (x ∘ ⇑(Equiv.swap a b)) = -(fun x => ∑ j, ↑(sg j) * G j x) x
    beta_reduce
    --> ⊢ ∑ j, ↑(sg j) * G j (x ∘ ⇑(Equiv.swap a b)) = -∑ j, ↑(sg j) * G j x
    rw [←Equiv.sum_comp (Equiv.swap a b) (fun j=>(sg j:ℝ)*G j x),←Finset.sum_neg_distrib]
    --> ⊢ … = ∑ x_1, -(↑(sg ((Equiv.swap a b) x_1)) * G ((Equiv.swap a b) x_1) x)
    refine Finset.sum_congr rfl fun j _=>?_
    --> j : Fin 16;  x✝ : j ∈ Finset.univ
    --> ⊢ ↑(sg j) * G j (x ∘ ⇑(Equiv.swap a b)) = -(↑(sg ((Equiv.swap a b) j)) * G ((Equiv.swap a b) j) x)
    rcases comb a b j u v with ⟨c,d⟩|⟨c,d⟩|⟨c,c1,c2,c3,c4,d⟩
    --> c : sg j = 0;  d : sg ((Equiv.swap a b) j) = 0
    · simp [c,d]
    --> c : sg ((Equiv.swap a b) j) = -sg j
    --> d : ∀ (k : Fin 16), (Equiv.swap a b) ((Equiv.swap j 15) k) = (Equiv.swap ((Equiv.swap a b) j) 15) k
    · simp [G,Function.comp_def,c,d]
    --> c : sg ((Equiv.swap a b) j) = sg j;  c1 : rr j a ≠ 15;  c2 : rr j b ≠ 15;  c3 : rr j a ≠ rr j b
    --> c4 : ↑(rr j a) < 8 ↔ ↑(rr j b) < 8
    --> d : ∀ (k : Fin 16), (Equiv.swap a b) ((Equiv.swap j 15) k) = (Equiv.swap ((Equiv.swap a b) j) 15) ((Equiv.swap (rr j a) (rr j b)) k)
    · have := p _ _ c1 c2 c3 c4 (x∘Equiv.swap (Equiv.swap a b j) 15)
      --> this : F ((x ∘ ⇑(Equiv.swap ((Equiv.swap a b) j) 15)) ∘ ⇑(Equiv.swap (rr j a) (rr j b))) = -F (x ∘ ⇑(Equiv.swap ((Equiv.swap a b) j) 15))
      simp only [Function.comp_def] at this
      --> this : (F fun x_1 => x (… ((Equiv.swap (rr j a) (rr j b)) x_1))) = -F fun x_1 => x (… x_1)
      simp only [G,Function.comp_def,c,d,this,mul_neg]
  --> ⊢ ((molecule 16 8 nuclei).energy fun x => ∑ j, ↑(sg j) * G j x) ≤ e * ∫ (x : Config 16), (∑ j, ↑(sg j) * G j x) ^ 2
  · rw [N,←form_self,form_sum_sum (wm 16) _ _ _ _ (fun i _=>(tg i).trial) (fun i _=>(tg i).trial)]
    --> ⊢ ∑ i, ∑ j, ↑(sg i) * form (MM 16) (G i) (G j) * ↑(sg j) ≤ e * (8 * ∫ (x : Config 16), F x ^ 2)
    simp [B,C]; /-> ⊢ 8 * (MM 16).energy F ≤ e * (8 * ∫ (x : Config 16), F x ^ 2) -/ linarith
lemma far (R e:ℝ) (he:0<e): ∃ g:Space→ℝ,Test g ∧ (∃ y,g y≠0) ∧ (∀ y,g y≠0 → R≤‖y‖) ∧ ∫ y,gradSq g y≤e*∫ y,g y^2 := …  -- left out, as it's proved elsewhere
abbrev SL := Slice.several (Fin.castSucc:Fin 15→Fin 16) (Fin.castSucc_injective _)
def AA (F:Config 16→ℝ) := (∑ i:Fin 15,(∫ x,gradSqOf i.castSucc F x)/2)+∫ x:Config 16,(MM 15).potential (fun i=>x i.castSucc)*F x^2
lemma en {n} {F:Config n→ℝ} (t:Test F): (MM n).energy F=(∑ i,(∫ x,gradSqOf i F x)/2)+∫ x,(MM n).potential x*F x^2 := by
  rw [energy_eq (wm n) t.trial]; /-> ⊢ ∑ i, (∫ (x : Config n), gradSqOf i F x) / (2 * (MM n).mass i) + … = ∑ i, (∫ (x : Config n), gradSqOf i F x) / 2 + ∫ (x : Fin n → Space), (MM n).potential x * F x ^ 2 -/ simp [molecule]
lemma lf {F} (t:Test F): SL.Lifts F (MM 15).energy (AA F) := by
  have a (i:Fin 15) := (lifts_gradSqOf t (Fin.castSucc_injective 15) i (w:=fun _=>1) (by fun_prop)).div_const 2
  --> a : ∀ (i : Fin 15), (Slice.several Fin.castSucc ⋯).Lifts F (fun u => (∫ (y : Config 15), 1 * gradSqOf i u y) / 2) ((∫ (x : Config (15 + 1)), 1 * gradSqOf i.castSucc F x) / 2)
  have b := (Slice.Lifts.sum Finset.univ fun i _=>a i).add (SL.lifts_mean t.trial.rapid (wm 15))
  --> b : (Slice.several Fin.castSucc ⋯).Lifts F (fun u => ∑ a, (∫ (y : Config 15), 1 * gradSqOf a u y) / 2 + ∫ (y : Config 15), (MM 15).potential y * u y ^ 2) (∑ a, (∫ (x : Config (15 + 1)), 1 * gradSqOf a.castSucc F x) / 2 + ∫ (x : Config (15 + 1)), (MM 15).potential (SL.get x) * F x ^ 2)
  simp only [Slice.Lifts,one_mul] at b
  simp only [Slice.Lifts,en (SL.test t _)]
  --> ⊢ Integrable (fun x => ∑ i, (∫ (x_1 : Config 15), gradSqOf i (fun y => F (SL.put x y)) x_1) / 2 + ∫ (x_1 : Fin 15 → Space), (MM 15).potential x_1 * F (SL.put x x_1) ^ 2) SL.rest ∧ ∫ (x : Config (15 + 1)), ∑ i, (∫ (x_1 : Config 15), gradSqOf i (fun y => F (SL.put x y)) x_1) / 2 + ∫ (x_1 : Fin 15 → Space), (MM 15).potential x_1 * F (SL.put x x_1) ^ 2 ∂SL.rest = AA F
  exact b
end
end

-- Module Main
section
open QM MeasureTheory
noncomputable def UU (x:Config 16):ℝ := (∑ j:Fin 15,1/‖x 15-x j.castSucc‖)-att (x 15)
@[fun_prop] lemma wu : Weight UU := by unfold UU att; /-> ⊢ Weight fun x => ∑ j, 1 / ‖x 15 - x j.castSucc‖ - (4 / ‖x 15 - p0‖ + 5 / ‖x 15 - p1‖ + 4 / ‖x 15 - p2‖ + 1 / ‖x 15 - p3‖ + 1 / ‖x 15 - p4‖ + 1 / ‖x 15 - p5‖) -/ fun_prop
lemma pot (x:Config 16): (MM 15).potential (fun i=>x i.castSucc)=(MM 16).potential x-UU x := by
  have a (y): (nuclei.map fun n=>n.1/‖y-n.2‖).sum=att y := by simp [nuclei,att,p0,p1,p2,p3,p4,p5,add_assoc]
  simp only [molecule,coulomb,a,UU]
  --> ⊢ ∑ x_1, (∑ x_2 < x_1, 1 / ‖x x_1.castSucc - x x_2.castSucc‖ - att (x x_1.castSucc)) + nuclearRepulsion nuclei = ∑ x_1, (∑ j < x_1, 1 / ‖x x_1 - x j‖ - att (x x_1)) + nuclearRepulsion nuclei - (∑ j, 1 / ‖x 15 - x j.castSucc‖ - att (x 15))
  rw [Fin.sum_univ_castSucc (n:=15)]
  --> ⊢ … = ∑ i, (∑ j < i.castSucc, 1 / ‖x i.castSucc - x j‖ - att (x i.castSucc)) + (∑ j < Fin.last 15, 1 / ‖x (Fin.last 15) - x j‖ - att (x (Fin.last 15))) + nuclearRepulsion nuclei - …
  simp only [Fin.Iio_last_eq_map,←Fin.map_castSuccEmb_Iio,Finset.sum_map,Fin.coe_castSuccEmb]
  --> ⊢ … = ∑ x_1, (∑ x_2 < x_1, 1 / ‖x x_1.castSucc - x x_2.castSucc‖ - att (x x_1.castSucc)) + (∑ x_1, 1 / ‖x (Fin.last 15) - x x_1.castSucc‖ - att (x (Fin.last 15))) + nuclearRepulsion nuclei - …
  rw [show Fin.last 15=15 from rfl]; /-> ⊢ … = … + (∑ x_1, 1 / ‖x 15 - x x_1.castSucc‖ - att (x 15)) + nuclearRepulsion nuclei - … -/ ring
lemma spl {F} (t:Test F): (MM 16).energy F=AA F+(∫ x,gradSqOf 15 F x)/2+∫ x,UU x*F x^2 := by
  rw [en t,Fin.sum_univ_castSucc,show Fin.last 15=15 from rfl]
  --> ⊢ ∑ i, (∫ (x : Config 16), gradSqOf i.castSucc F x) / 2 + … + ∫ (x : Fin 16 → Space), (MM 16).potential x * F x ^ 2 = AA F + (∫ (x : Config 16), gradSqOf 15 F x) / 2 + ∫ (x : Config 16), UU x * F x ^ 2
  simp only [AA,pot,sub_mul]
  --> ⊢ … = (∑ i, (∫ (x : Config (15 + 1)), gradSqOf i.castSucc F x) / 2 + ∫ (x : Config 16), (MM 16).potential x * F x ^ 2 - UU x * F x ^ 2) + … + ∫ (x : Config 16), UU x * F x ^ 2
  have := wm 16
  --> this : Weight (MM 16).potential
  rw [integral_sub (by fun_prop) (by fun_prop)]; /-> ⊢ … = … + ((∫ (a : Config 16), (MM 16).potential a * F a ^ 2) - ∫ (a : Config 16), UU a * F a ^ 2) + … + ∫ (x : Config 16), UU x * F x ^ 2 -/ ring
lemma upp : (MM 15).groundEnergy-16.113≤(MM 16).groundEnergy := by
  refine (regular_molecule _ _ _).le_groundEnergy_iff.2 fun F t p=>?_
  --> F : (Fin 16 → Space) → ℝ;  t : Test F;  p : (molecule 16 8 nuclei).Allowed F
  --> ⊢ ((MM 15).groundEnergy - 16.113) * ∫ (x : Fin 16 → Space), F x ^ 2 ≤ (molecule 16 8 nuclei).energy F
  have r := t.trial.rapid
  --> r : Rapid F
  have a := ((SL.lifts_sq r).const_mul (MM 15).groundEnergy).le (lf t) fun x=>(regular_molecule 15 8 nuclei).le_groundEnergy_iff.1 le_rfl _ (SL.test t x) (Slice.several_pauli _ p x fun _ _ h=>h)
  --> a : (MM 15).groundEnergy * ∫ (x : Config (15 + 1)), F x ^ 2 ≤ AA F
  have b := (((Slice.one 15).lifts_mean r watt).const_mul 2).le ((lifts_gradSq t 15 (w:=fun _=>1) (by fun_prop)).add (((Slice.one 15).lifts_sq r).const_mul 32.226)) fun x=>oneb (Slice.test _ t x)
  --> b : 2 * ∫ (x : Config 16), att ((Slice.one 15).get x) * F x ^ 2 ≤ (∫ (x : Config 16), 1 * gradSqOf 15 F x) + 32.226 * ∫ (x : Config 16), F x ^ 2
  have c : ∫ x:Config 16,-att (x 15)*F x^2≤∫ x,UU x*F x^2 := integral_mono (by unfold att; fun_prop) (by fun_prop) fun x=>mul_le_mul_of_nonneg_right (by rw [UU,le_sub_iff_add_le,neg_add_cancel]; positivity) (sq_nonneg _)
  simp only [neg_mul,integral_neg,one_mul,show ∀ x:Config 16,(Slice.one 15).get x=x 15 from fun _=>rfl] at b c
  --> b : 2 * ∫ (x : Config 16), att (x 15) * F x ^ 2 ≤ (∫ (x : Config 16), gradSqOf 15 F x) + 32.226 * ∫ (x : Config 16), F x ^ 2
  --> c : -∫ (a : Config 16), att (a 15) * F a ^ 2 ≤ ∫ (x : Config 16), UU x * F x ^ 2
  rw [spl t]; /-> ⊢ … ≤ AA F + (∫ (x : Config 16), gradSqOf 15 F x) / 2 + ∫ (x : Config 16), UU x * F x ^ 2 -/ linarith
lemma low : (MM 16).groundEnergy≤(MM 15).groundEnergy := …  -- left out, as it's proved elsewhere
theorem main : Facts → Claim (0) ∧ ¬Claim (16.1131) :=
  fun _=>by unfold Claim quantity; /-> ⊢ 0 ≤ (molecule 15 8 nuclei).groundEnergy - (molecule 16 8 nuclei).groundEnergy ∧ ¬16.1131 ≤ (molecule 15 8 nuclei).groundEnergy - (molecule 16 8 nuclei).groundEnergy -/ exact ⟨by linarith [low],by linarith [upp]⟩
end
```
